# LiBSi near the united atom: bounds proved in Lean

## Problem

I want rigorous lower and upper bounds on the amount by which the electrons' ground-state energy in LiBSi exceeds that in its united atom, Ti, in hartree. The nuclei are caught in a close collision, and span only about 0.034 bohr. In the united atom they are merged into one of charge 22. Both systems have 22 electrons. The Hamiltonian is the nonrelativistic Coulomb one, with fixed point nuclei, and their repulsion is left out. The Lean file below gives their positions in bohr. Each energy is the infimum over states of every spin.

## Result

The exact value is between 0.0 and 102.56417.

## The claim in Lean 4

```lean
import Mathlib

open MeasureTheory

abbrev Space := EuclideanSpace ℝ (Fin 3)

/-- `N` quantum particles: their masses, their potential energy, and a condition on their wave function. -/
structure Particles (N : ℕ) where
  mass : Fin N → ℝ
  potential : (Fin N → Space) → ℝ
  Allowed : ((Fin N → Space) → ℝ) → Prop

def Particles.IsState {N : ℕ} (S : Particles N) (ψ : (Fin N → Space) → ℝ) : Prop :=
  ContDiff ℝ (⊤ : ℕ∞) ψ ∧ HasCompactSupport ψ ∧ S.Allowed ψ ∧ ∫ x, ψ x ^ 2 = 1

noncomputable def kinetic {N : ℕ} (mass : Fin N → ℝ) (ψ : (Fin N → Space) → ℝ)
    (x : Fin N → Space) : ℝ :=
  ∑ i, ∑ k, fderiv ℝ ψ x (Pi.single i (EuclideanSpace.single k 1)) ^ 2 / (2 * mass i)

noncomputable def Particles.energy {N : ℕ} (S : Particles N) (ψ : (Fin N → Space) → ℝ) : ℝ :=
  ∫ x, (kinetic S.mass ψ x + S.potential x * ψ x ^ 2)

noncomputable def Particles.groundEnergy {N : ℕ} (S : Particles N) : ℝ :=
  sInf (S.energy '' {ψ | S.IsState ψ})

/-- The Pauli principle for electrons, of which the first `up` have spin up and the rest spin down. -/
def Pauli {N : ℕ} (up : ℕ) (ψ : (Fin N → Space) → ℝ) : Prop :=
  ∀ i j : Fin N, i ≠ j → (i.val < up ↔ j.val < up) → ∀ x, ψ (x ∘ Equiv.swap i j) = -ψ x

/-- The Coulomb energy of electrons at `x`, among nuclei given as (charge, position). -/
noncomputable def coulomb {N : ℕ} (nuclei : List (ℝ × Space)) (x : Fin N → Space) : ℝ :=
  ∑ i, ((∑ j ∈ Finset.Iio i, 1 / ‖x i - x j‖) - (nuclei.map fun n => n.1 / ‖x i - n.2‖).sum)

/-- The Coulomb repulsion of the nuclei, with each pair counted once. -/
noncomputable def nuclearRepulsion : List (ℝ × Space) → ℝ
  | [] => 0
  | n :: rest => (rest.map fun m => n.1 * m.1 / ‖n.2 - m.2‖).sum + nuclearRepulsion rest

/-- `N` electrons, `up` of them with spin up, among fixed nuclei. -/
noncomputable def molecule (N up : ℕ) (nuclei : List (ℝ × Space)) : Particles N where
  mass _ := 1
  potential x := coulomb nuclei x + nuclearRepulsion nuclei
  Allowed := Pauli up

/-- The same particles, with a further condition on their wave function. -/
def Particles.restrict {N : ℕ} (S : Particles N) (P : ((Fin N → Space) → ℝ) → Prop) : Particles N :=
  { S with Allowed := fun ψ => S.Allowed ψ ∧ P ψ }

/-- The same particles, with `V` added to their potential energy. -/
def Particles.perturb {N : ℕ} (S : Particles N) (V : (Fin N → Space) → ℝ) : Particles N :=
  { S with potential := fun x => S.potential x + V x }

/-- The energy levels, by the min-max principle. They are counted from 0, with multiplicity. -/
noncomputable def Particles.level {N : ℕ} (S : Particles N) (k : ℕ) : ℝ :=
  sInf {E | ∃ ψ : Fin (k + 1) → (Fin N → Space) → ℝ, ∀ c : Fin (k + 1) → ℝ, ∑ a, c a ^ 2 = 1 →
    S.IsState (∑ a, c a • ψ a) ∧ S.energy (∑ a, c a • ψ a) ≤ E}

noncomputable def mean {N : ℕ} (f ψ : (Fin N → Space) → ℝ) : ℝ :=
  ∫ x, f x * ψ x ^ 2

/-- The value of `A` in the ground state, or its least value if there are several: the lower limit of
`A ψ` as the energy of `ψ` tends to the lowest. -/
noncomputable def Particles.groundValue {N : ℕ} (S : Particles N) (A : ((Fin N → Space) → ℝ) → ℝ) : ℝ :=
  sSup {a | ∃ ε > 0, ∀ ψ, S.IsState ψ → S.energy ψ ≤ S.groundEnergy + ε → a ≤ A ψ}

noncomputable def nuclei : List (ℝ × Space) :=
  [(3, !₂[0, 0, 0.02]), (14, !₂[0, 0, 0.0008]), (5, !₂[0, 0, -0.0142])]

noncomputable def united : List (ℝ × Space) :=
  [(22, !₂[0, 0, 0])]

noncomputable def quantity : ℝ :=
  (molecule 22 11 nuclei).groundEnergy - nuclearRepulsion nuclei
    - (molecule 22 11 united).groundEnergy

def Claim (bound : ℝ) : Prop :=
  bound ≤ quantity
```

No numerical facts are assumed, so `Facts` below is just `True`.

## Proof

Comments that start with `-->` or `/->` are Lean's own output: what is new in the first goal and its hypotheses before the next tactic, apart from very long entries. In them, … is a subterm that hasn't changed since that goal or hypothesis was last shown.

```lean
-- Left out here: 1196 repetitive declarations (Config, unit, unitOf, …, newton_shells).
section
open QM Set
noncomputable section
lemma stp {a c s t:ℝ} {n:ℕ} (_:0 ≤ a) (_:0 ≤ c) (_:0 ≤ s) (_:0 ≤ t) : 0 ≤ a*s+c*t^n := by positivity
def qq (r:ℝ):ℝ := (-74142000000000000000000000000000000000000000000000000000000000000000000000000000000000000000*r^12/9038951541254970371264… (a table of numbers)
def dd (r:ℝ):ℝ := (-815562000000000000000000000000000000000000000000000000000000000000000000000000000000000000000*r^12/903895154125497037126… (a table of numbers)
def pp (r:ℝ) := qq r/(r+(1380801/2500000000:ℝ))
def pp' (r:ℝ) := dd r/(r+(1380801/2500000000:ℝ))^2
def P0 (r:ℝ):ℝ := (r*(r*(r*(r*(r*(r*(r*(r*(r*(r*(r*(r*(r*(r*(r*(r*(r*(r*(r*(r*(r*(r*(r*(r*(1007506203067204200000000000000000000000000000000… (a table of numbers)
lemma bb0_1 (r:ℝ) (l:(0:ℝ) ≤ r) (u:r ≤ (460267/1250000000:ℝ)) : 0 ≤ P0 r := by
  obtain ⟨s,rfl⟩ : ∃s,r=(0:ℝ)+(460267/1250000000:ℝ)*s := ⟨(r-(0:ℝ))/(460267/1250000000:ℝ),by ring⟩
  have h0 : 0 ≤ s := by linarith
  have h1 : 0 ≤ 1-s := by linarith
  have : 0 ≤ … (the rest is mostly numbers)
lemma bb0_2 (r:ℝ) (l:(460267/1250000000:ℝ) ≤ r) (u:r ≤ (460267/1000000000:ℝ)) : 0 ≤ P0 r := …  -- left out, as it's much like another proof
lemma bb0_3 (r:ℝ) (l:(460267/1000000000:ℝ) ≤ r) (u:r ≤ (5062937/10000000000:ℝ)) : 0 ≤ P0 r := …  -- left out, as it's much like another proof
lemma bb0_4 (r:ℝ) (l:(5062937/10000000000:ℝ) ≤ r) (u:r ≤ (1380801/2500000000:ℝ)) : 0 ≤ P0 r := …  -- left out, as it's much like another proof
lemma bb0_5 (r:ℝ) (l:(460267/1000000000:ℝ) ≤ r) (u:r ≤ (1380801/2500000000:ℝ)) : 0 ≤ P0 r := (le_total r (5062937/10000000000:ℝ)).elim (bb0_3 r l) (fun h=>bb0_4 r h u)
lemma bb0_6 (r:ℝ) (l:(460267/1250000000:ℝ) ≤ r) (u:r ≤ (1380801/2500000000:ℝ)) : 0 ≤ P0 r := (le_total r (460267/1000000000:ℝ)).elim (bb0_2 r l) (fun h=>bb0_5 r h u)
lemma bb0_7 (r:ℝ) (l:(1380801/2500000000:ℝ) ≤ r) (u:r ≤ (460267/625000000:ℝ)) : 0 ≤ P0 r := …  -- left out, as it's much like another proof
lemma bb0_8 (r:ℝ) (l:(460267/1250000000:ℝ) ≤ r) (u:r ≤ (460267/625000000:ℝ)) : 0 ≤ P0 r := (le_total r (1380801/2500000000:ℝ)).elim (bb0_6 r l) (fun h=>bb0_7 r h u)
lemma bb0_9 (r:ℝ) (l:(0:ℝ) ≤ r) (u:r ≤ (460267/625000000:ℝ)) : 0 ≤ P0 r := (le_total r (460267/1250000000:ℝ)).elim (bb0_1 r l) (fun h=>bb0_8 r h u)
lemma ric0 (r:ℝ) (h:0<r) (l:(0:ℝ) ≤ r) (u:r ≤ (460267/625000000:ℝ)) : 22/r-(639075000000/32678957:ℝ) ≤ (39733/1000000:ℝ)*(pp' r+2*pp r/r-pp r^2) := by
  apply sub_nonneg.1
  --> ⊢ 0 ≤ 39733 / 1000000 * (pp' r + 2 * pp r / r - pp r ^ 2) - (22 / r - 639075000000 / 32678957)
  refine (div_nonneg (bb0_9 r l u) (show 0 ≤ r*(r+(1380801/2500000000:ℝ))^2 by positivity)).trans_eq ?_
  --> ⊢ P0 r / (r * (r + 1380801 / 2500000000) ^ 2) = …
  unfold P0 pp pp' qq dd
  field_simp
  ring

-- Left out here: 28 repetitive declarations (P1, bb1_1, bb1_2, …, ric2).
lemma ppd (r:ℝ) (h:0 ≤ r) : HasDerivAt pp (pp' r) r := by
  have d : DifferentiableAt ℝ qq r := by unfold qq; fun_prop
  refine (d.hasDerivAt.div ((hasDerivAt_id' r).add_const (1380801/2500000000:ℝ)) (by positivity)).congr_deriv ?_
  --> ⊢ (deriv qq r * (r + 1380801 / 2500000000) - qq r * 1) / (r + 1380801 / 2500000000) ^ 2 = pp' r
  unfold pp'
  --> ⊢ … = dd r / (r + 1380801 / 2500000000) ^ 2
  congr 1
  --> ⊢ deriv qq r * (r + 1380801 / 2500000000) - qq r * 1 = dd r
  unfold qq dd
  simp (disch := fun_prop) only [deriv_fun_add,deriv_fun_sub,deriv_div_const,deriv_const_mul_field,deriv_pow_field,deriv_const,deriv_id'',deriv_const_mul_id]
  norm_num
  ring
def gg (r:ℝ) := if r ≤ (460267/25000000:ℝ) then pp r else r⁻¹
def gg' (r:ℝ) := if r ≤ (460267/25000000:ℝ) then pp' r else -(r^2)⁻¹
lemma slw (p q:ℝ → ℝ) (m:Measurable p) (n:Measurable q) (c:∀r,0 ≤ r → ContinuousAt p r) (D:ℝ) (d:∀r,(460267/25000000:ℝ) ≤ r → |q r| ≤ D) : Slow fun x:Space=>if ‖x‖ ≤ (460267/25000000:ℝ) then p ‖x‖ else q ‖x‖ := by
  obtain ⟨C,h⟩ := (isCompact_Icc (a:=0) (b:=(460267/25000000:ℝ))).exists_bound_of_continuousOn (fun r h=>(c r h.1).continuousWithinAt)
  --> C : ℝ;  h : ∀ x ∈ Icc 0 (460267 / 25000000), ‖p x‖ ≤ C
  refine .of_bounded (Measurable.ite (measurableSet_le measurable_norm measurable_const) (by fun_prop) (by fun_prop)) (max C D) fun x=>?_
  --> x : Space  ⊢ |if ‖x‖ ≤ 460267 / 25000000 then p ‖x‖ else q ‖x‖| ≤ max C D
  split_ifs with k
  --> k : ‖x‖ ≤ 460267 / 25000000  ⊢ |p ‖x‖| ≤ max C D
  · exact le_max_of_le_left (h _ ⟨norm_nonneg _,k⟩)
  --> k : ¬‖x‖ ≤ 460267 / 25000000  ⊢ |q ‖x‖| ≤ max C D
  · exact le_max_of_le_right (d _ (not_le.1 k).le)
def cap (d:ℝ) (x:Space) := 1/max d ‖x‖
lemma caps {d:ℝ} (h:0<d) (x) : |cap d x| ≤ 1/d := by
  unfold cap
  --> ⊢ |1 / max d ‖x‖| ≤ 1 / d
  rw [abs_of_pos (by positivity)]
  --> ⊢ 1 / max d ‖x‖ ≤ 1 / d
  exact one_div_le_one_div_of_le h (le_max_left _ _)
lemma capw (d:ℝ) (h:0<d) : Weight (cap d) := (Slow.of_bounded (by unfold cap; fun_prop) _ (caps h)).weight
lemma one_body {u:Space → ℝ} (hu:Test u) : 22*(∫x,1/‖x-0‖*u x^2)-(3*(∫x,cap (460267/25000000:ℝ) x*u x^2)+14*(∫x,cap (460267/625000000:ℝ) x*u x^2)+5*(∫x,cap (32678957/2500000000:ℝ) x*u x^2)) ≤ (39733/1000000:ℝ)*∫x,1*gradSq u x := by
  have s : Slow fun x:Space=>gg ‖x‖ := slw pp (·⁻¹) (by unfold pp qq; fun_prop) (by fun_prop) (fun r h=>(ppd r h).continuousAt) (460267/25000000:ℝ)⁻¹ (fun r h=>by
    --> r : ℝ;  h : 460267 / 25000000 ≤ r  ⊢ |r⁻¹| ≤ (460267 / 25000000)⁻¹
    rw [abs_of_pos (by positivity)]; /-> ⊢ r⁻¹ ≤ (460267 / 25000000)⁻¹ -/ gcongr)
  have t : Slow fun x:Space=>gg' ‖x‖ := slw pp' (fun r=> -(r^2)⁻¹) (by unfold pp' dd; fun_prop) (by fun_prop) (fun r h=>by unfold pp' dd; fun_prop (disch:=positivity)) ((460267/25000000:ℝ)^2)⁻¹ (fun r h=>by
    --> r : ℝ;  h : 460267 / 25000000 ≤ r  ⊢ |(-(r ^ 2)⁻¹)| ≤ ((460267 / 25000000) ^ 2)⁻¹
    rw [abs_neg,abs_of_pos (by positivity)]; /-> ⊢ (r ^ 2)⁻¹ ≤ ((460267 / 25000000) ^ 2)⁻¹ -/ gcongr)
  have a := capw (460267/25000000:ℝ) (by norm_num)
  --> a : Weight (cap (460267 / 25000000))
  have b := capw (460267/625000000:ℝ) (by norm_num)
  --> b : Weight (cap (460267 / 625000000))
  have c := capw (32678957/2500000000:ℝ) (by norm_num)
  --> c : Weight (cap (32678957 / 2500000000))
  have d := (Hardy.weight 0).1
  --> d : Weight fun x => 1 / ‖x - 0‖
  have H := barta_radial (g:=gg) (g':=gg') hu 0 (countable_singleton (460267/25000000:ℝ)) (by
    --> ⊢ ContinuousOn gg (Ioi 0)
    apply ContinuousOn.if
    --> ⊢ ∀ a ∈ Ioi 0 ∩ frontier {a | a ≤ 460267 / 25000000}, pp a = a⁻¹
    · intro r h
      --> r : ℝ;  h : r ∈ Ioi 0 ∩ frontier {a | a ≤ 460267 / 25000000}  ⊢ pp r = r⁻¹
      have : r=(460267/25000000:ℝ) := frontier_le_subset_eq continuous_id continuous_const h.2
      rw [this]; /-> ⊢ pp (460267 / 25000000) = (460267 / 25000000)⁻¹ -/ norm_num [pp,qq]
    --> ⊢ ContinuousOn pp (Ioi 0 ∩ closure {a | a ≤ 460267 / 25000000})
    · exact fun r h=>(ppd r (le_of_lt h.1)).continuousAt.continuousWithinAt
    --> ⊢ ContinuousOn Inv.inv (Ioi 0 ∩ closure {a | ¬a ≤ 460267 / 25000000})
    · exact fun r h=>(continuousAt_inv₀ (ne_of_gt h.1)).continuousWithinAt) (by
    --> ⊢ ∀ r > 0, r ∉ {460267 / 25000000} → HasDerivAt gg (gg' r) r
    intro r h n
    --> r : ℝ;  h : r > 0;  n : r ∉ {460267 / 25000000}
    rcases lt_or_gt_of_ne (show r≠(460267/25000000:ℝ) from n) with k|k
    --> k : r < 460267 / 25000000
    · rw [gg',if_pos k.le]
      --> ⊢ HasDerivAt gg (pp' r) r
      exact (ppd r h.le).congr_of_eventuallyEq ((eventually_lt_nhds k).mono fun _ h=>if_pos h.le)
    --> k : 460267 / 25000000 < r
    · rw [gg',if_neg k.not_ge]
      --> ⊢ HasDerivAt gg (-(r ^ 2)⁻¹) r
      exact (hasDerivAt_inv h.ne').congr_of_eventuallyEq ((eventually_gt_nhds k).mono fun _ h=>if_neg h.not_ge))
    (by simpa [div_eq_inv_mul] using d.mul_slow s) (by simpa using t.weight) (.const 1)
    (((d.const_mul 22).sub (((a.const_mul 3).add (b.const_mul 14)).add (c.const_mul 5))).const_mul (39733/1000000:ℝ)⁻¹) (by
    --> ⊢ ∀ (x : Space), ∀ r > 0, ‖x - 0‖ = r → 0 ≤ 1 ∧ (1 = 0 → gg r = 0) ∧ (39733 / 1000000)⁻¹ * (22 * (1 / ‖x - 0‖) - (3 * cap (460267 / 25000000) x + 14 * cap (460267 / 625000000) x + 5 * cap (32678957 / 2500000000) x)) ≤ gg' r + 2 * gg r / r - gg r ^ 2 / 1
    intro x r h e
    --> x : Space;  r : ℝ;  h : r > 0;  e : ‖x - 0‖ = r
    refine ⟨by simp,by simp,?_⟩
    --> ⊢ (39733 / 1000000)⁻¹ * (22 * (1 / ‖x - 0‖) - (3 * cap (460267 / 25000000) x + 14 * cap (460267 / 625000000) x + 5 * cap (32678957 / 2500000000) x)) ≤ gg' r + 2 * gg r / r - gg r ^ 2 / 1
    rw [sub_zero] at e
    --> e : ‖x‖ = r
    simp only [cap,sub_zero,e,gg,gg',max_def']
    --> ⊢ (39733 / 1000000)⁻¹ * (22 * (1 / r) - (3 * (1 / if r ≤ 460267 / 25000000 then 460267 / 25000000 else r) + 14 * (1 / if r ≤ 460267 / 625000000 then 460267 / 625000000 else r) + 5 * (1 / if r ≤ 32678957 / 2500000000 then 32678957 / 2500000000 else r))) ≤ (if r ≤ 460267 / 25000000 then pp' r else -(r ^ 2)⁻¹) + (2 * if r ≤ 460267 / 25000000 then pp r else r⁻¹) / r - (if r ≤ 460267 / 25000000 then pp r else r⁻¹) ^ 2 / 1
    split_ifs <;> first
    | (exfalso; linarith)
    | (have := ric0 r h (by linarith) ‹_›; linear_combination (39733/1000000:ℝ)⁻¹*this)
    | (have := ric1 r h (by linarith) ‹_›; linear_combination (39733/1000000:ℝ)⁻¹*this)
    | (have := ric2 r h (by linarith) ‹_›; linear_combination (39733/1000000:ℝ)⁻¹*this)
    | (apply le_of_eq; ring))
  --> H : ∫ (x : Space), (39733 / 1000000)⁻¹ * (22 * (1 / ‖x - 0‖) - (3 * cap (460267 / 25000000) x + 14 * cap (460267 / 625000000) x + 5 * cap (32678957 / 2500000000) x)) * u x ^ 2 ≤ ∫ (x : Space), 1 * gradSq u x
  have I {v:Space → ℝ} (h:Weight v) := (h.mul_rapid (hu.pow 2).rapid).integrable
  --> I : ∀ {v : Space → ℝ}, Weight v → Integrable (fun x => v x * u x ^ 2) volume
  simp only [mul_assoc,sub_mul,add_mul] at H
  --> H : ∫ (x : Space), (39733 / 1000000)⁻¹ * (22 * (1 / ‖x - 0‖ * u x ^ 2) - (3 * (cap (460267 / 25000000) x * u x ^ 2) + 14 * (cap (460267 / 625000000) x * u x ^ 2) + 5 * (cap (32678957 / 2500000000) x * u x ^ 2))) ≤ ∫ (x : Space), 1 * gradSq u x
  have a := (I a).const_mul 3
  --> a : Integrable (fun x => 3 * (cap (460267 / 25000000) x * u x ^ 2)) volume
  have b := (I b).const_mul 14
  --> b : Integrable (fun x => 14 * (cap (460267 / 625000000) x * u x ^ 2)) volume
  have c := (I c).const_mul 5
  --> c : Integrable (fun x => 5 * (cap (32678957 / 2500000000) x * u x ^ 2)) volume
  rw [integral_const_mul,integral_sub ((I d).const_mul _) (by exact (a.add b).add c),integral_add (by exact a.add b) c,integral_add a b] at H
  --> H : (39733 / 1000000)⁻¹ * ((∫ (a : Space), 22 * (1 / ‖a - 0‖ * u a ^ 2)) - (((∫ (a : Space), 3 * (cap (460267 / 25000000) a * u a ^ 2)) + ∫ (a : Space), 14 * (cap (460267 / 625000000) a * u a ^ 2)) + ∫ (a : Space), 5 * (cap (32678957 / 2500000000) a * u a ^ 2))) ≤ ∫ (x : Space), 1 * gradSq u x
  simp only [integral_const_mul] at H ⊢
  --> H : (39733 / 1000000)⁻¹ * ((22 * ∫ (a : Space), 1 / ‖a - 0‖ * u a ^ 2) - (((3 * ∫ (a : Space), cap (460267 / 25000000) a * u a ^ 2) + 14 * ∫ (a : Space), cap (460267 / 625000000) a * u a ^ 2) + 5 * ∫ (a : Space), cap (32678957 / 2500000000) a * u a ^ 2)) ≤ 1 * ∫ (a : Space), gradSq u a
  --> ⊢ … ≤ 39733 / 1000000 * (1 * ∫ (a : Space), gradSq u a)
  linear_combination (39733/1000000:ℝ)*H
def rho : ℝ → ℝ := (Icc (92053399/100000000:ℝ) (460267/500000:ℝ)).indicator 1
@[fun_prop] lemma rhom : Measurable rho := measurable_const.indicator measurableSet_Icc
lemma rho0 (r) : 0 ≤ rho r := indicator_nonneg (by simp) _
lemma rhor : Rapid fun y:Space=>rho ‖y‖ := by
  refine ⟨by fun_prop,fun n=>⟨2^n,fun x=>?_⟩⟩
  --> n : ℕ;  x : Space  ⊢ (1 + ‖x‖) ^ n * |rho ‖x‖| ≤ 2 ^ n
  by_cases h:‖x‖∈Icc (92053399/100000000:ℝ) (460267/500000:ℝ)
  --> h : ‖x‖ ∈ Icc (92053399 / 100000000) (460267 / 500000)
  · simp only [rho,indicator_of_mem h,Pi.one_apply,abs_one,mul_one]
    --> ⊢ (1 + ‖x‖) ^ n ≤ 2 ^ n
    gcongr; /-> ⊢ 1 + ‖x‖ ≤ 2 -/ linarith [h.2]
  --> h : ‖x‖ ∉ Icc (92053399 / 100000000) (460267 / 500000)
  · simp [rho,indicator_of_notMem h]
def MM := ∫y:Space,rho ‖y‖
lemma MMp : 0<MM := by
  refine (integral_pos_iff_support_of_nonneg (fun _=>rho0 _) rhor.integrable).2 ?_
  --> ⊢ 0 < volume (Function.support fun x => rho ‖x‖)
  obtain ⟨x,h⟩ := exists_norm_eq Space (show 0 ≤ ((92053399/100000000:ℝ)+(460267/500000:ℝ))/2 by norm_num)
  --> x : Space;  h : ‖x‖ = (92053399 / 100000000 + 460267 / 500000) / 2
  refine (((isOpen_Ioo (a:=(92053399/100000000:ℝ)) (b:=(460267/500000:ℝ))).preimage continuous_norm).measure_pos volume ⟨x,by norm_num [h]⟩).trans_le (measure_mono fun y k=>?_)
  --> y : Space;  k : y ∈ (fun a => ‖a‖) ⁻¹' Ioo (92053399 / 100000000) (460267 / 500000)
  --> ⊢ y ∈ Function.support fun x => rho ‖x‖
  change rho ‖y‖≠0
  rw [rho,indicator_of_mem (Ioo_subset_Icc_self k)]; /-> ⊢ 1 ((fun a => ‖a‖) y) ≠ 0 -/ simp
lemma newt (x:Space) : Integrable (fun y:Space=>rho ‖y‖/‖y-x‖) ∧ MM/max (460267/500000:ℝ) ‖x‖ ≤ ∫y:Space,rho ‖y‖/‖y-x‖ := by
  have i : Integrable (fun y:Space=>rho ‖y‖/‖y-x‖) := by simpa [div_eq_inv_mul] using ((Hardy.weight x).1.mul_rapid rhor).integrable
  have n := newton_shells rhom 0 x (by simpa using i)
  --> n : ∫ (y : Space), rho ‖y - 0‖ / ‖y - x‖ = ∫ (r : ℝ) in Ioi 0, 4 * Real.pi * r ^ 2 * rho r / max r ‖x - 0‖
  have t := Transforms.radial 0 rho rhom
  --> t : Transforms (fun x => rho ‖x - 0‖) (Ioi 0) fun r => 4 * Real.pi * r ^ 2 * rho r
  simp only [sub_zero] at n t
  --> n : ∫ (y : Space), rho ‖y‖ / ‖y - x‖ = ∫ (r : ℝ) in Ioi 0, 4 * Real.pi * r ^ 2 * rho r / max r ‖x‖
  --> t : Transforms (fun x => rho ‖x‖) (Ioi 0) fun r => 4 * Real.pi * r ^ 2 * rho r
  have j := t.integrable.1 rhor.integrable
  --> j : IntegrableOn (fun r => 4 * Real.pi * r ^ 2 * rho r) (Ioi 0) volume
  refine ⟨i,?_⟩
  --> ⊢ MM / max (460267 / 500000) ‖x‖ ≤ ∫ (y : Space), rho ‖y‖ / ‖y - x‖
  rw [n,MM,t.integral,←integral_div]
  --> ⊢ ∫ (a : ℝ) in Ioi 0, 4 * Real.pi * a ^ 2 * rho a / max (460267 / 500000) ‖x‖ ≤ ∫ (r : ℝ) in Ioi 0, 4 * Real.pi * r ^ 2 * rho r / max r ‖x‖
  refine integral_mono (j.div_const _) ((j.div_const (92053399/100000000:ℝ)).mono' (Measurable.aestronglyMeasurable (by fun_prop)) (.of_forall fun r=>?_)) fun r=>?_
  --> r : ℝ
  --> ⊢ ‖4 * Real.pi * r ^ 2 * rho r / max r ‖x‖‖ ≤ 4 * Real.pi * r ^ 2 * rho r / (92053399 / 100000000)
  all_goals
    by_cases h:r∈Icc (92053399/100000000:ℝ) (460267/500000:ℝ)
    swap
    · simp [rho,indicator_of_notMem h]
    have := rho0 r
    obtain ⟨l,u⟩ := h
    have : 0<r := by linarith
  --> this✝ : 0 ≤ rho r;  l : 92053399 / 100000000 ≤ r;  u : r ≤ 460267 / 500000;  this : 0 < r
  · rw [Real.norm_of_nonneg (by positivity)]; gcongr; /-> ⊢ 92053399 / 100000000 ≤ max r ‖x‖ -/ exact le_max_of_le_left l
  --> this✝ : 0 ≤ rho r;  l : 92053399 / 100000000 ≤ r;  u : r ≤ 460267 / 500000;  this : 0 < r
  --> ⊢ 4 * Real.pi * r ^ 2 * rho r / max (460267 / 500000) ‖x‖ ≤ 4 * Real.pi * r ^ 2 * rho r / max r ‖x‖
  · beta_reduce; gcongr
def At (ψ:Config 22 → ℝ) (i:Fin 22) (R:Space) := ∫x,1/‖x i-R‖*ψ x^2
def Ki (ψ:Config 22 → ℝ) := ∑i,∫x,gradSqOf i ψ x
def Re (ψ:Config 22 → ℝ) := ∫x,coulomb [] x*ψ x^2
lemma avg {ψ:Config 22 → ℝ} (h:Test ψ) (z d:ℝ) (hz:z≠0) (hd:d=|z| *(460267/500000:ℝ)) (i) : Integrable (fun y:Space=>rho ‖y‖*At ψ i (z•y)) ∧ MM*(∫x,cap d (x i)*ψ x^2) ≤ ∫y:Space,rho ‖y‖*At ψ i (z•y) := by
  have I : Integrable (fun p:Space×Config 22=>rho ‖p.1‖*(1/‖p.2 i-z•p.1‖*ψ p.2^2)) (volume.prod volume) := by
    have := h.rapid.measurable
    --> this : Measurable ψ
    have m : AEStronglyMeasurable (fun p:Space×Config 22=>rho ‖p.1‖*(1/‖p.2 i-z•p.1‖*ψ p.2^2)) (volume.prod volume) := Measurable.aestronglyMeasurable (by fun_prop)
    refine (integrable_prod_iff m).2 ⟨.of_forall fun y=>by dsimp only; generalize z•y=R; apply Integrable.const_mul; fun_prop,?_⟩
    --> ⊢ Integrable (fun x => ∫ (y : Config 22), ‖rho ‖(x, y).1‖ * (1 / ‖(x, y).2 i - z • (x, y).1‖ * ψ (x, y).2 ^ 2)‖) volume
    refine (rhor.integrable.mul_const (((∫x,gradSqOf i ψ x)+∫x,ψ x^2)/2)).mono' m.norm.integral_prod_right' (.of_forall fun y=>?_)
    --> y : Space
    --> ⊢ ‖∫ (y_1 : Config 22), ‖rho ‖(y, y_1).1‖ * (1 / ‖(y, y_1).2 i - z • (y, y_1).1‖ * ψ (y, y_1).2 ^ 2)‖‖ ≤ rho ‖y‖ * (((∫ (x : Config 22), gradSqOf i ψ x) + ∫ (x : Config 22), ψ x ^ 2) / 2)
    rw [Real.norm_of_nonneg (integral_nonneg fun _=>norm_nonneg _)]
    --> ⊢ ∫ (x : Config 22), ‖rho ‖(y, x).1‖ * (1 / ‖(y, x).2 i - z • (y, x).1‖ * ψ (y, x).2 ^ 2)‖ ≤ …
    simp only [norm_mul,norm_div,norm_one,norm_norm,Real.norm_of_nonneg (rho0 _),Real.norm_of_nonneg (sq_nonneg _),integral_const_mul]
    --> ⊢ rho ‖y‖ * ∫ (a : Config 22), 1 / ‖a i - z • y‖ * ψ a ^ 2 ≤ …
    exact mul_le_mul_of_nonneg_left (by linarith [coulomb_nucleus_le h i (z•y) 1]) (rho0 _)
  simp only [At,←integral_const_mul]
  --> ⊢ Integrable (fun y => ∫ (a : Config 22), rho ‖y‖ * (1 / ‖a i - z • y‖ * ψ a ^ 2)) volume ∧ ∫ (a : Config 22), MM * (cap d (a i) * ψ a ^ 2) ≤ ∫ (y : Space) (a : Config 22), rho ‖y‖ * (1 / ‖a i - z • y‖ * ψ a ^ 2)
  refine ⟨I.integral_prod_left,?_⟩
  --> ⊢ ∫ (a : Config 22), MM * (cap d (a i) * ψ a ^ 2) ≤ ∫ (y : Space) (a : Config 22), rho ‖y‖ * (1 / ‖a i - z • y‖ * ψ a ^ 2)
  rw [integral_integral_swap I]
  --> ⊢ … ≤ ∫ (y : Config 22) (x : Space), rho ‖x‖ * (1 / ‖y i - z • x‖ * ψ y ^ 2)
  have := MMp
  --> this : 0 < MM
  refine integral_mono_of_nonneg (.of_forall fun x=>by dsimp [cap]; positivity) I.integral_prod_right (.of_forall fun x=>?_)
  --> x : Config 22  ⊢ (fun a => MM * (cap d (a i) * ψ a ^ 2)) x ≤ (fun y => ∫ (x : Space), …) x
  obtain ⟨v,e⟩ : ∃v,x i=z•v := ⟨z⁻¹•x i,by simp [hz]⟩
  simp only [e,cap,hd,←smul_sub,norm_smul,Real.norm_eq_abs,←mul_max_of_nonneg _ _ (abs_nonneg z),norm_sub_rev v]
  --> ⊢ MM * (1 / (|z| * max (460267 / 500000) ‖v‖) * ψ x ^ 2) ≤ ∫ (x_1 : Space), rho ‖x_1‖ * (1 / (|z| * ‖x_1 - v‖) * ψ x ^ 2)
  have k := mul_le_mul_of_nonneg_left (newt v).2 (show 0 ≤ ψ x^2/|z| by positivity)
  --> k : ψ x ^ 2 / |z| * (MM / max (460267 / 500000) ‖v‖) ≤ ψ x ^ 2 / |z| * ∫ (y : Space), rho ‖y‖ / ‖y - v‖
  rw [←integral_const_mul] at k
  --> k : ψ x ^ 2 / |z| * (MM / max (460267 / 500000) ‖v‖) ≤ ∫ (a : Space), ψ x ^ 2 / |z| * (rho ‖a‖ / ‖a - v‖)
  refine le_trans (le_of_eq (by ring)) (k.trans_eq ?_)
  --> ⊢ ∫ (a : Space), ψ x ^ 2 / |z| * (rho ‖a‖ / ‖a - v‖) = …
  congr 1; ext y; /-> y : Space  ⊢ ψ x ^ 2 / |z| * (rho ‖y‖ / ‖y - v‖) = rho ‖y‖ * (1 / (|z| * ‖y - v‖) * ψ x ^ 2) -/ ring
lemma csplit (l) (x:Config 22) : coulomb l x=coulomb [] x-∑i,(l.map fun n=>n.1*(1/‖x i-n.2‖)).sum := by
  simp [coulomb,div_eq_mul_inv]
lemma pot3 {ψ:Config 22 → ℝ} (h:Test ψ) (a b c) : ∫x,coulomb [(3,a),(14,b),(5,c)] x*ψ x^2=Re ψ-(3*∑i,At ψ i a+14*∑i,At ψ i b+5*∑i,At ψ i c) := by
  have k (z R l) : ∫x,coulomb ((z,R)::l) x*ψ x^2=(∫x,coulomb l x*ψ x^2)-z*∑i,At ψ i R := by
    unfold At
    --> ⊢ … = … - z * ∑ i, ∫ (x : Config 22), 1 / ‖x i - R‖ * ψ x ^ 2
    rw [←integral_finsetSum _ (fun _ _=>by fun_prop),←integral_const_mul,←integral_sub (by fun_prop) (by fun_prop)]
    --> ⊢ … = ∫ (a : Fin 22 → Space), coulomb l a * ψ a ^ 2 - z * ∑ i, 1 / ‖a i - R‖ * ψ a ^ 2
    congr 1; ext x
    --> x : Fin 22 → Space
    --> ⊢ coulomb ((z, R) :: l) x * ψ x ^ 2 = coulomb l x * ψ x ^ 2 - z * ∑ i, 1 / ‖x i - R‖ * ψ x ^ 2
    rw [csplit,csplit l]
    --> ⊢ (coulomb [] x - ∑ i, (List.map (fun n => n.1 * (1 / ‖x i - n.2‖)) ((z, R) :: l)).sum) * ψ x ^ 2 = (coulomb [] x - ∑ i, (List.map (fun n => n.1 * (1 / ‖x i - n.2‖)) l).sum) * ψ x ^ 2 - z * ∑ i, 1 / ‖x i - R‖ * ψ x ^ 2
    simp only [List.map_cons,List.sum_cons,Finset.sum_add_distrib,←Finset.mul_sum,←Finset.sum_mul]; /-> ⊢ (coulomb [] x - (z * ∑ i, 1 / ‖x i - R‖ + ∑ x_1, (List.map (fun n => n.1 * (1 / ‖x x_1 - n.2‖)) l).sum)) * ψ x ^ 2 = (coulomb [] x - ∑ x_1, (List.map (fun n => n.1 * (1 / ‖x x_1 - n.2‖)) l).sum) * ψ x ^ 2 - z * ((∑ i, 1 / ‖x i - R‖) * ψ x ^ 2) -/ ring
  rw [k,k,k,Re]; /-> ⊢ (∫ (x : Fin 22 → Space), coulomb [] x * ψ x ^ 2) - 5 * ∑ i, At ψ i c - 14 * ∑ i, At ψ i b - 3 * ∑ i, At ψ i a = (∫ (x : Fin 22 → Space), coulomb [] x * ψ x ^ 2) - … -/ ring
def Sy (V:Config 22 → ℝ) : Particles 22 := ⟨fun _=>1,V,Pauli 11⟩
lemma en {ψ V:Config 22 → ℝ} (h:Test ψ) (v:Weight V) : (Sy V).energy ψ=Ki ψ/2+∫x,V x*ψ x^2 := by
  rw [energy_eq (S:=Sy V) v h.trial]
  --> ⊢ ∑ i, (∫ (x : Config 22), gradSqOf i ψ x) / (2 * (Sy V).mass i) + ∫ (x : Fin 22 → Space), (Sy V).potential x * ψ x ^ 2 = …
  simp [Sy,Ki,Finset.sum_div,mean]
lemma zz : (!₂[0,0,0]:Space)=0 := by ext k; fin_cases k <;> rfl
def EU := (molecule 22 11 united).groundEnergy
def EM := (Sy (coulomb nuclei)).groundEnergy
lemma reg {V:Config 22 → ℝ} (h:Mild V) : Regular (Sy V) := Mild.regular h (fun _=>one_pos) (sector_pauli 11)
lemma enu {ψ:Config 22 → ℝ} (h:Test ψ) (R) : (molecule 22 11 [(22,R)]).energy ψ=Ki ψ/2+Re ψ-22*∑i,At ψ i R := by
  have : molecule 22 11 [(22,R)]=Sy (coulomb [(3,R),(14,R),(5,R)]) := by
    unfold molecule Sy
    --> ⊢ { mass := fun x => 1, potential := fun x => coulomb [(22, R)] x + nuclearRepulsion [(22, R)], Allowed := Pauli 11 } = { mass := fun x => 1, potential := coulomb [(3, R), (14, R), (5, R)], Allowed := Pauli 11 }
    congr 1; ext x
    --> x : Fin 22 → Space
    --> ⊢ coulomb [(22, R)] x + nuclearRepulsion [(22, R)] = coulomb [(3, R), (14, R), (5, R)] x
    norm_num [nuclearRepulsion,coulomb,←add_div]
  rw [this,en h (by fun_prop),pot3 h]; /-> ⊢ Ki ψ / 2 + (Re ψ - (3 * ∑ i, At ψ i R + 14 * ∑ i, At ψ i R + 5 * ∑ i, At ψ i R)) = … -/ ring
lemma low : EU ≤ EM := by
  refine (reg (by fun_prop)).le_groundEnergy_iff_states.2 fun ψ s=>?_
  --> ψ : (Fin 22 → Space) → ℝ;  s : (Sy (coulomb nuclei)).IsState ψ  ⊢ EU ≤ (Sy (coulomb nuclei)).energy ψ
  have h:Test ψ := ⟨s.1,s.2.1⟩
  have k (R) : EU ≤ Ki ψ/2+Re ψ-22*∑i,At ψ i R := by
    rw [←enu h]
    --> ⊢ EU ≤ (molecule 22 11 [(22, R)]).energy ψ
    refine (regular_molecule _ _ _).le_groundEnergy_iff_states.1 ?_ ψ s
    --> ⊢ EU ≤ (molecule 22 11 [(22, R)]).groundEnergy
    simpa [united,EU,zz] using (groundEnergy_rigid (.refl ℝ _) R 22 11 united).ge
  rw [en h (by fun_prop),nuclei,pot3 h]
  --> ⊢ EU ≤ Ki ψ / 2 + (Re ψ - (3 * ∑ i, At ψ i !₂[0, 0, 2e-2] + 14 * ∑ i, At ψ i !₂[0, 0, 8e-4] + 5 * ∑ i, At ψ i !₂[0, 0, -142e-4]))
  linarith [k !₂[0,0,0.02],k !₂[0,0,0.0008],k !₂[0,0,-0.0142]]
lemma qeq : quantity=EM-EU := by
  have k (ψ) (s:(Sy (coulomb nuclei)).IsState ψ) : (molecule 22 11 nuclei).energy ψ=(Sy (coulomb nuclei)).energy ψ+nuclearRepulsion nuclei := by
    have := energy_perturb (reg (V:=coulomb nuclei) (by fun_prop)).weight (.const (nuclearRepulsion nuclei)) (Test.trial ⟨s.1,s.2.1⟩)
    --> this : ((Sy (coulomb nuclei)).perturb fun x => nuclearRepulsion nuclei).energy ψ = (Sy (coulomb nuclei)).energy ψ + mean (fun x => nuclearRepulsion nuclei) ψ
    rw [mean,integral_const_mul,s.2.2.2,mul_one] at this
    --> this : … = (Sy (coulomb nuclei)).energy ψ + nuclearRepulsion nuclei
    exact this
  have A (E) := (regular_molecule 22 11 nuclei).le_groundEnergy_iff_states (E:=E)
  --> A : ∀ (E : ℝ), E ≤ (molecule 22 11 nuclei).groundEnergy ↔ ∀ (ψ : (Fin 22 → Space) → ℝ), (molecule 22 11 nuclei).IsState ψ → E ≤ (molecule 22 11 nuclei).energy ψ
  have B (E) := (reg (V:=coulomb nuclei) (by fun_prop)).le_groundEnergy_iff_states (E:=E)
  --> B : ∀ (E : ℝ), E ≤ (Sy (coulomb nuclei)).groundEnergy ↔ ∀ (ψ : (Fin 22 → Space) → ℝ), (Sy (coulomb nuclei)).IsState ψ → E ≤ (Sy (coulomb nuclei)).energy ψ
  have a := (A (EM+nuclearRepulsion nuclei)).2 fun ψ s=>by linarith [k ψ s,(B EM).1 le_rfl ψ s]
  --> a : EM + nuclearRepulsion nuclei ≤ (molecule 22 11 nuclei).groundEnergy
  have b : _ ≤ EM := (B ((molecule 22 11 nuclei).groundEnergy-nuclearRepulsion nuclei)).2 fun ψ s=>by linarith [k ψ s,(A _).1 le_rfl ψ s]
  --> b : (molecule 22 11 nuclei).groundEnergy - nuclearRepulsion nuclei ≤ EM
  unfold quantity EU; /-> ⊢ (molecule 22 11 nuclei).groundEnergy - nuclearRepulsion nuclei - (molecule 22 11 united).groundEnergy = EM - (molecule 22 11 united).groundEnergy -/ linarith
lemma bare : -1290.667 ≤ EU := by
  refine (regular_molecule _ _ _).le_groundEnergy_iff_states.2 fun ψ s=>?_
  --> ψ : (Fin 22 → Space) → ℝ;  s : (molecule 22 11 united).IsState ψ
  --> ⊢ -1290.667 ≤ (molecule 22 11 united).energy ψ
  have h:Test ψ := ⟨s.1,s.2.1⟩
  have z : (0:ℝ)<22 := by norm_num
  have k (σ) := filling_squares (up:=11) (t:=hydrogenShells 2) (f:=hydrogenState 22) (e:=bohrLevel 22 2) (v:=fun x=> -22/‖x-0‖) (w:=fun q=>bohrLevel 22 2-bohrLevel 22 (q.2.2+q.1)) σ (by norm_num) s.2.2.1 h (by fun_prop) (fun q m=>(trial_hydrogenState z m).rapid) (by
    --> σ : ℕ  ⊢ ∀ a ∈ hydrogenShells 2, 0 ≤ bohrLevel 22 2 - bohrLevel 22 (a.2.2 + a.1)
    intro q m
    --> q : ℕ × ℤ × ℕ;  m : q ∈ hydrogenShells 2  ⊢ 0 ≤ bohrLevel 22 2 - bohrLevel 22 (q.2.2 + q.1)
    have := (Finset.mem_filter.1 m).2.2
    --> this : q.2.2 + q.1 < 2
    generalize q.2.2+q.1=n at *
    --> n : ℕ;  this : n < 2  ⊢ 0 ≤ bohrLevel 22 2 - bohrLevel 22 n
    interval_cases n <;> norm_num [bohrLevel]) (fun u t=>by simpa using hydrogen_shells z 0 2 t)
  --> k : ∀ (σ : ℕ), (↑(spinCount 22 11 σ) * bohrLevel 22 2 - ∑ a ∈ hydrogenShells 2, (bohrLevel 22 2 - bohrLevel 22 (a.2.2 + a.1)) * ∫ (y : Space), hydrogenState 22 a y ^ 2) * ∫ (x : Config 22), ψ x ^ 2 ≤ ∑ i with spin 11 i = σ, ((∫ (x : Config 22), gradSqOf i ψ x) / 2 + ∫ (x : Config 22), -22 / ‖x i - 0‖ * ψ x ^ 2)
  have H := add_spins (k 0) (k 1)
  have e : ∑q∈hydrogenShells 2,(bohrLevel 22 2-bohrLevel 22 (q.2.2+q.1))*(∫y,hydrogenState 22 q y^2)=∑q∈hydrogenShells 2,(bohrLevel 22 2-bohrLevel 22 (q.2.2+q.1)) := Finset.sum_congr rfl fun q m=>by simp [sq,hydrogenState_orthonormal z m m]
  have a (i) : ∫x,-22/‖x i-0‖*ψ x^2= -22*At ψ i 0 := by
    rw [At,←integral_const_mul]; congr 1; ext x; /-> x : Fin 22 → Space  ⊢ -22 / ‖x i - 0‖ * ψ x ^ 2 = -22 * (1 / ‖x i - 0‖ * ψ x ^ 2) -/ ring
  rw [e,sum_hydrogenShells,s.2.2.2] at H
  simp only [a,Finset.sum_add_distrib,←Finset.sum_div,←Finset.mul_sum] at H
  --> H : (↑(spinCount 22 11 0) * bohrLevel 22 2 - ∑ x ∈ Finset.range 2, ∑ x_1 ∈ Finset.range (2 * x + 1), ∑ x_2 ∈ Finset.range (2 - x), (bohrLevel 22 2 - bohrLevel 22 (x_2 + x))) * 1 + (↑(spinCount 22 11 1) * bohrLevel 22 2 - ∑ x ∈ Finset.range 2, ∑ x_1 ∈ Finset.range (2 * x + 1), ∑ x_2 ∈ Finset.range (2 - x), (bohrLevel 22 2 - bohrLevel 22 (x_2 + x))) * 1 ≤ (∑ i, ∫ (x : Config 22), gradSqOf i ψ x) / 2 + -22 * ∑ i, At ψ i 0
  norm_num [Finset.sum_range_succ,bohrLevel,spinCount] at H
  --> H : 22 * ∑ i, At ψ i 0 ≤ 3872 / 3 + (∑ i, ∫ (x : Config 22), gradSqOf i ψ x) / 2
  have : 0 ≤ Re ψ := integral_nonneg fun x=>by simp only [coulomb,List.map_nil,List.sum_nil,sub_zero,Pi.zero_apply]; /-> x : Fin 22 → Space  ⊢ 0 ≤ (∑ x_1, ∑ j < x_1, 1 / ‖x x_1 - x j‖) * ψ x ^ 2 -/ positivity
  rw [united,zz,enu h,Ki]; /-> ⊢ -1290.667 ≤ (∑ i, ∫ (x : Config 22), gradSqOf i ψ x) / 2 + Re ψ - 22 * ∑ i, At ψ i 0 -/ linarith
lemma scal {ψ:Config 22 → ℝ} (s:(molecule 22 11 united).IsState ψ) (y:Space) (p:0<‖y‖) : EM/‖y‖ ≤ ‖y‖*Ki ψ/2+∫x,coulomb [(3,(0.02:ℝ)•y),(14,(0.0008:ℝ)•y),(5,(-0.0142:ℝ)•y)] x*ψ x^2 := by
  generalize e:‖y‖=t at *
  --> t : ℝ;  e : ‖y‖ = t;  p : 0 < t  ⊢ EM / t ≤ t * Ki ψ / 2 + …
  obtain ⟨Q,q⟩ : ∃Q:Space≃ₗᵢ[ℝ]Space,Q (t•unit 2)=y := ⟨_,Submodule.reflection_sub (by simp [norm_smul,QM.unit,e,p.le])⟩
  have v (z:ℝ) : z•y=t•Q !₂[0,0,z] := by
    rw [←q,←Q.map_smul,←Q.map_smul]; congr 1; ext k; /-> k : Fin 3  ⊢ (z • t • QM.unit 2).ofLp k = (t • !₂[0, 0, z]).ofLp k -/ fin_cases k <;> simp [QM.unit,mul_comm]
  set l : List (ℝ×Space) := [(3,(0.02:ℝ)•y),(14,(0.0008:ℝ)•y),(5,(-0.0142:ℝ)•y)]
  --> ⊢ EM / t ≤ t * Ki ψ / 2 + ∫ (x : Fin 22 → Space), coulomb l x * ψ x ^ 2
  have H : EM=_ := groundEnergy_similarity Q 0 p (S:=Sy fun x=>t⁻¹*coulomb l x) (T:=Sy (coulomb nuclei)) rfl (by
    --> ⊢ ∀ (x : Fin 22 → Space), (Sy (coulomb nuclei)).potential x = t ^ 2 * (Sy fun x => t⁻¹ * coulomb l x).potential fun i => t • Q (x i) + 0
    intro x
    --> x : Fin 22 → Space
    simp only [Sy,coulomb,l,v,nuclei,List.map_cons,List.map_nil,List.sum_cons,List.sum_nil,add_zero,←smul_sub,←Q.map_sub,norm_smul,Q.norm_map,Real.norm_of_nonneg p.le]
    --> ⊢ ∑ x_1, (∑ j < x_1, 1 / ‖x x_1 - x j‖ - (3 / ‖x x_1 - !₂[0, 0, 2e-2]‖ + (14 / ‖x x_1 - !₂[0, 0, 8e-4]‖ + 5 / ‖x x_1 - !₂[0, 0, -142e-4]‖))) = t ^ 2 * (t⁻¹ * ∑ x_1, (∑ x_2 < x_1, 1 / (t * ‖x x_1 - x x_2‖) - (3 / (t * ‖x x_1 - !₂[0, 0, 2e-2]‖) + (14 / (t * ‖x x_1 - !₂[0, 0, 8e-4]‖) + 5 / (t * ‖x x_1 - !₂[0, 0, -142e-4]‖)))))
    simp only [mul_comm t,←div_div,←add_div,←Finset.sum_div,←sub_div]
    --> ⊢ … = t ^ 2 * (t⁻¹ * ((∑ i, (∑ i_1 < i, 1 / ‖x i - x i_1‖ - (3 / ‖x i - !₂[0, 0, 2e-2]‖ + (14 / ‖x i - !₂[0, 0, 8e-4]‖ + 5 / ‖x i - !₂[0, 0, -142e-4]‖)))) / t))
    have (a:ℝ) : a=t^2*(t⁻¹*(a/t)) := by field_simp
    exact this _) (pauli_similarity Q 0 p 11)
  --> H : EM = t ^ 2 * (Sy fun x => t⁻¹ * coulomb l x).groundEnergy
  have k := (reg (V:=fun x=>t⁻¹*coulomb l x) (by fun_prop)).le_groundEnergy_iff_states.1 le_rfl ψ s
  --> k : (Sy fun x => t⁻¹ * coulomb l x).groundEnergy ≤ (Sy fun x => t⁻¹ * coulomb l x).energy ψ
  rw [en ⟨s.1,s.2.1⟩ (by fun_prop)] at k
  --> k : (Sy fun x => t⁻¹ * coulomb l x).groundEnergy ≤ Ki ψ / 2 + ∫ (x : Config 22), t⁻¹ * coulomb l x * ψ x ^ 2
  simp only [mul_assoc,integral_const_mul] at k
  --> k : (Sy fun x => t⁻¹ * coulomb l x).groundEnergy ≤ Ki ψ / 2 + t⁻¹ * ∫ (a : Config 22), coulomb l a * ψ a ^ 2
  rw [H,div_le_iff₀ p]
  --> ⊢ t ^ 2 * (Sy fun x => t⁻¹ * coulomb l x).groundEnergy ≤ (t * Ki ψ / 2 + …) * t
  refine (mul_le_mul_of_nonneg_left k (sq_nonneg t)).trans_eq ?_
  --> ⊢ t ^ 2 * (Ki ψ / 2 + t⁻¹ * ∫ (a : Config 22), coulomb l a * ψ a ^ 2) = …
  field_simp
lemma upp : min (EM/(92053399/100000000:ℝ)) (EM/(460267/500000:ℝ)) ≤ EU := by
  set m := min (EM/(92053399/100000000:ℝ)) (EM/(460267/500000:ℝ))
  --> ⊢ m ≤ EU
  refine (regular_molecule _ _ _).le_groundEnergy_iff_states.2 fun ψ s=>?_
  --> ψ : (Fin 22 → Space) → ℝ;  s : (molecule 22 11 united).IsState ψ
  --> ⊢ m ≤ (molecule 22 11 united).energy ψ
  have h:Test ψ := ⟨s.1,s.2.1⟩
  have A (z d:ℝ) (hz:z≠0) (hd:d=|z| *(460267/500000:ℝ)) : Integrable (fun y:Space=>rho ‖y‖*∑i,At ψ i (z•y)) ∧ MM*(∑i,∫x,cap d (x i)*ψ x^2) ≤ ∫y:Space,rho ‖y‖*∑i,At ψ i (z•y) := by
    have a := avg h z d hz hd
    --> a : ∀ (i : Fin 22), Integrable (fun y => rho ‖y‖ * At ψ i (z • y)) volume ∧ MM * ∫ (x : Config 22), cap d (x i) * ψ x ^ 2 ≤ ∫ (y : Space), rho ‖y‖ * At ψ i (z • y)
    simp only [Finset.mul_sum]
    --> ⊢ Integrable (fun y => ∑ i, rho ‖y‖ * At ψ i (z • y)) volume ∧ ∑ i, MM * … ≤ ∫ (y : Space), ∑ i, rho ‖y‖ * At ψ i (z • y)
    rw [integral_finsetSum _ fun i _=>(a i).1]
    --> ⊢ … ∧ … ≤ ∑ i, ∫ (a : Space), rho ‖a‖ * At ψ i (z • a)
    exact ⟨integrable_finsetSum _ fun i _=>(a i).1,Finset.sum_le_sum fun i _=>(a i).2⟩
  obtain ⟨a,a'⟩ := A 0.02 (460267/25000000:ℝ) (by norm_num) (by norm_num)
  --> a : Integrable (fun y => rho ‖y‖ * ∑ i, At ψ i (2e-2 • y)) volume
  --> a' : MM * ∑ i, ∫ (x : Fin 22 → Space), cap (460267 / 25000000) (x i) * ψ x ^ 2 ≤ ∫ (y : Space), rho ‖y‖ * ∑ i, At ψ i (2e-2 • y)
  obtain ⟨b,b'⟩ := A 0.0008 (460267/625000000:ℝ) (by norm_num) (by norm_num)
  --> b : Integrable (fun y => rho ‖y‖ * ∑ i, At ψ i (8e-4 • y)) volume
  --> b' : MM * ∑ i, ∫ (x : Fin 22 → Space), cap (460267 / 625000000) (x i) * ψ x ^ 2 ≤ ∫ (y : Space), rho ‖y‖ * ∑ i, At ψ i (8e-4 • y)
  obtain ⟨c,c'⟩ := A (-0.0142) (32678957/2500000000:ℝ) (by norm_num) (by norm_num)
  --> c : Integrable (fun y => rho ‖y‖ * ∑ i, At ψ i (-142e-4 • y)) volume
  --> c' : MM * ∑ i, ∫ (x : Fin 22 → Space), cap (32678957 / 2500000000) (x i) * ψ x ^ 2 ≤ ∫ (y : Space), rho ‖y‖ * ∑ i, At ψ i (-142e-4 • y)
  have a := a.const_mul 3
  --> a : Integrable (fun x => 3 * (rho ‖x‖ * ∑ i, At ψ i (2e-2 • x))) volume
  have b := b.const_mul 14
  --> b : Integrable (fun x => 14 * (rho ‖x‖ * ∑ i, At ψ i (8e-4 • x))) volume
  have c := c.const_mul 5
  --> c : Integrable (fun x => 5 * (rho ‖x‖ * ∑ i, At ψ i (-142e-4 • x))) volume
  have K : 0 ≤ Ki ψ := by unfold Ki gradSqOf; /-> ⊢ 0 ≤ ∑ i, ∫ (x : Config 22), ∑ k, pd (unitOf i k) ψ x ^ 2 -/ positivity
  have H := integral_mono ((a.add b).add c) (rhor.integrable.mul_const ((460267/500000:ℝ)*Ki ψ/2+Re ψ-m)) (by
    --> ⊢ (((fun x => 3 * (rho ‖x‖ * ∑ i, At ψ i (2e-2 • x))) + fun x => 14 * (rho ‖x‖ * ∑ i, At ψ i (8e-4 • x))) + fun x => 5 * (rho ‖x‖ * ∑ i, At ψ i (-142e-4 • x))) ≤ fun x => rho ‖x‖ * (460267 / 500000 * Ki ψ / 2 + Re ψ - m)
    intro y
    --> y : Space  ⊢ … y ≤ (fun x => …) y
    by_cases k:‖y‖∈Icc (92053399/100000000:ℝ) (460267/500000:ℝ)
    swap
    --> k : ‖y‖ ∉ Icc (92053399 / 100000000) (460267 / 500000)
    · simp [rho,indicator_of_notMem k]
    --> k : ‖y‖ ∈ Icc (92053399 / 100000000) (460267 / 500000)
    simp only [Pi.add_apply,rho,indicator_of_mem k,Pi.one_apply]
    --> ⊢ 3 * (1 * ∑ i, At ψ i (2e-2 • y)) + 14 * (1 * ∑ i, At ψ i (8e-4 • y)) + 5 * (1 * ∑ i, At ψ i (-142e-4 • y)) ≤ 1 * …
    obtain ⟨l,u⟩ := k
    --> l : 92053399 / 100000000 ≤ ‖y‖;  u : ‖y‖ ≤ 460267 / 500000
    have p : 0<‖y‖ := by linarith
    have e := scal s y p
    --> e : EM / ‖y‖ ≤ ‖y‖ * Ki ψ / 2 + ∫ (x : Fin 22 → Space), coulomb [(3, 2e-2 • y), (14, 8e-4 • y), (5, -142e-4 • y)] x * ψ x ^ 2
    rw [pot3 h] at e
    --> e : EM / ‖y‖ ≤ ‖y‖ * Ki ψ / 2 + (Re ψ - (3 * ∑ i, At ψ i (2e-2 • y) + 14 * ∑ i, At ψ i (8e-4 • y) + 5 * ∑ i, At ψ i (-142e-4 • y)))
    have : m ≤ EM/‖y‖ := by
      rcases le_total EM 0 with n|n
      --> n : EM ≤ 0
      · apply min_le_of_left_le; rw [le_div_iff₀ p]; /-> ⊢ EM / (92053399 / 100000000) * ‖y‖ ≤ EM -/ nlinarith only [n,l]
      --> n : 0 ≤ EM
      · apply min_le_of_right_le; /-> ⊢ EM / (460267 / 500000) ≤ EM / ‖y‖ -/ gcongr
    linarith [mul_le_mul_of_nonneg_right u K])
  --> H : ∫ (x : Space), (((fun x => 3 * (rho ‖x‖ * ∑ i, At ψ i (2e-2 • x))) + fun x => 14 * (rho ‖x‖ * ∑ i, At ψ i (8e-4 • x))) + fun x => 5 * (rho ‖x‖ * ∑ i, At ψ i (-142e-4 • x))) x ≤ ∫ (x : Space), rho ‖x‖ * (460267 / 500000 * Ki ψ / 2 + Re ψ - m)
  rw [integral_add' (a.add b) c,integral_add' a b,integral_mul_const,←MM] at H
  --> H : ((∫ (a : Space), 3 * (rho ‖a‖ * ∑ i, At ψ i (2e-2 • a))) + ∫ (a : Space), 14 * (rho ‖a‖ * ∑ i, At ψ i (8e-4 • a))) + ∫ (a : Space), 5 * (rho ‖a‖ * ∑ i, At ψ i (-142e-4 • a)) ≤ MM * …
  simp only [integral_const_mul] at H
  --> H : ((3 * ∫ (a : Space), rho ‖a‖ * ∑ i, At ψ i (2e-2 • a)) + 14 * ∫ (a : Space), rho ‖a‖ * ∑ i, At ψ i (8e-4 • a)) + 5 * ∫ (a : Space), rho ‖a‖ * ∑ i, At ψ i (-142e-4 • a) ≤ …
  have L (i:Fin 22) {v} (w:Weight v) (c:ℝ) := ((Slice.one i).lifts_mean h.rapid w).const_mul c
  --> L : ∀ (i : Fin 22) {v : Space → ℝ}, Weight v → ∀ (c : ℝ), (Slice.one i).Lifts ψ (fun u => c * ∫ (y : Space), v y * u y ^ 2) (c * ∫ (x : Config 22), v ((Slice.one i).get x) * ψ x ^ 2)
  have O (i) : 22*At ψ i 0-(3*(∫x,cap (460267/25000000:ℝ) (x i)*ψ x^2)+14*(∫x,cap (460267/625000000:ℝ) (x i)*ψ x^2)+5*(∫x,cap (32678957/2500000000:ℝ) (x i)*ψ x^2)) ≤ (39733/1000000:ℝ)*∫x,1*gradSqOf i ψ x :=
    ((L i (Hardy.weight 0).1 22).sub (((L i (capw (460267/25000000:ℝ) (by norm_num)) 3).add (L i (capw (460267/625000000:ℝ) (by norm_num)) 14)).add (L i (capw (32678957/2500000000:ℝ) (by norm_num)) 5))).le ((lifts_gradSq h i (.const 1)).const_mul (39733/1000000:ℝ)) fun x=>one_body ((Slice.one i).test h x)
  have P := Finset.sum_le_sum (s:=.univ) fun i _=>O i
  --> P : ∑ i, (22 * At ψ i 0 - (((3 * ∫ (x : Fin 22 → Space), cap (460267 / 25000000) (x i) * ψ x ^ 2) + 14 * ∫ (x : Fin 22 → Space), cap (460267 / 625000000) (x i) * ψ x ^ 2) + 5 * ∫ (x : Fin 22 → Space), cap (32678957 / 2500000000) (x i) * ψ x ^ 2)) ≤ ∑ i, 39733 / 1000000 * ∫ (x : Config 22), 1 * gradSqOf i ψ x
  simp only [Finset.sum_sub_distrib,Finset.sum_add_distrib,←Finset.mul_sum,one_mul] at P
  --> P : 22 * ∑ i, At ψ i 0 - (((3 * ∑ i, …) + 14 * ∑ i, …) + 5 * ∑ i, …) ≤ 39733 / 1000000 * ∑ i, ∫ (x : Config 22), gradSqOf i ψ x
  rw [←Ki] at P
  --> P : … ≤ 39733 / 1000000 * Ki ψ
  rw [united,zz,enu h]
  --> ⊢ m ≤ Ki ψ / 2 + Re ψ - 22 * ∑ i, At ψ i 0
  apply le_of_mul_le_mul_left _ MMp
  --> ⊢ MM * m ≤ MM * (Ki ψ / 2 + Re ψ - 22 * ∑ i, At ψ i 0)
  linarith [mul_le_mul_of_nonneg_left P MMp.le]
theorem main : Facts → Claim (0.0) ∧ ¬Claim (102.56417) := by
  intro _
  --> a✝ : Facts
  simp only [Claim,qeq,not_le]
  --> ⊢ 0.0 ≤ EM - EU ∧ EM - EU < 102.56417
  refine ⟨by linarith [low],?_⟩
  --> ⊢ EM - EU < 102.56417
  rcases min_le_iff.1 upp with h|h <;> linarith [bare]
end
end
```
